# Energy of the cluster Be₂H₆²⁺: bounds proved in Lean

## Problem

I want rigorous lower and upper bounds on the ground-state energy of the cluster Be₂H₆²⁺, in hartree. It has 12 electrons, whose total spin is free. The Hamiltonian is the nonrelativistic Coulomb one, with fixed point nuclei, and the energy includes their repulsion. The Lean file below gives their positions in bohr.

## Result

The exact value is between -165.701 and 21.2981.

## The claim in Lean 4

```lean
import Mathlib

open MeasureTheory

abbrev Space := EuclideanSpace ℝ (Fin 3)

/-- `N` quantum particles: their masses, their potential energy, and a condition on their wave function. -/
structure Particles (N : ℕ) where
  mass : Fin N → ℝ
  potential : (Fin N → Space) → ℝ
  Allowed : ((Fin N → Space) → ℝ) → Prop

def Particles.IsState {N : ℕ} (S : Particles N) (ψ : (Fin N → Space) → ℝ) : Prop :=
  ContDiff ℝ (⊤ : ℕ∞) ψ ∧ HasCompactSupport ψ ∧ S.Allowed ψ ∧ ∫ x, ψ x ^ 2 = 1

noncomputable def kinetic {N : ℕ} (mass : Fin N → ℝ) (ψ : (Fin N → Space) → ℝ)
    (x : Fin N → Space) : ℝ :=
  ∑ i, ∑ k, fderiv ℝ ψ x (Pi.single i (EuclideanSpace.single k 1)) ^ 2 / (2 * mass i)

noncomputable def Particles.energy {N : ℕ} (S : Particles N) (ψ : (Fin N → Space) → ℝ) : ℝ :=
  ∫ x, (kinetic S.mass ψ x + S.potential x * ψ x ^ 2)

noncomputable def Particles.groundEnergy {N : ℕ} (S : Particles N) : ℝ :=
  sInf (S.energy '' {ψ | S.IsState ψ})

/-- The Pauli principle for electrons, of which the first `up` have spin up and the rest spin down. -/
def Pauli {N : ℕ} (up : ℕ) (ψ : (Fin N → Space) → ℝ) : Prop :=
  ∀ i j : Fin N, i ≠ j → (i.val < up ↔ j.val < up) → ∀ x, ψ (x ∘ Equiv.swap i j) = -ψ x

/-- The Coulomb energy of electrons at `x`, among nuclei given as (charge, position). -/
noncomputable def coulomb {N : ℕ} (nuclei : List (ℝ × Space)) (x : Fin N → Space) : ℝ :=
  ∑ i, ((∑ j ∈ Finset.Iio i, 1 / ‖x i - x j‖) - (nuclei.map fun n => n.1 / ‖x i - n.2‖).sum)

/-- The Coulomb repulsion of the nuclei, with each pair counted once. -/
noncomputable def nuclearRepulsion : List (ℝ × Space) → ℝ
  | [] => 0
  | n :: rest => (rest.map fun m => n.1 * m.1 / ‖n.2 - m.2‖).sum + nuclearRepulsion rest

/-- `N` electrons, `up` of them with spin up, among fixed nuclei. -/
noncomputable def molecule (N up : ℕ) (nuclei : List (ℝ × Space)) : Particles N where
  mass _ := 1
  potential x := coulomb nuclei x + nuclearRepulsion nuclei
  Allowed := Pauli up

/-- The same particles, with a further condition on their wave function. -/
def Particles.restrict {N : ℕ} (S : Particles N) (P : ((Fin N → Space) → ℝ) → Prop) : Particles N :=
  { S with Allowed := fun ψ => S.Allowed ψ ∧ P ψ }

/-- The same particles, with `V` added to their potential energy. -/
def Particles.perturb {N : ℕ} (S : Particles N) (V : (Fin N → Space) → ℝ) : Particles N :=
  { S with potential := fun x => S.potential x + V x }

/-- The energy levels, by the min-max principle. They are counted from 0, with multiplicity. -/
noncomputable def Particles.level {N : ℕ} (S : Particles N) (k : ℕ) : ℝ :=
  sInf {E | ∃ ψ : Fin (k + 1) → (Fin N → Space) → ℝ, ∀ c : Fin (k + 1) → ℝ, ∑ a, c a ^ 2 = 1 →
    S.IsState (∑ a, c a • ψ a) ∧ S.energy (∑ a, c a • ψ a) ≤ E}

noncomputable def mean {N : ℕ} (f ψ : (Fin N → Space) → ℝ) : ℝ :=
  ∫ x, f x * ψ x ^ 2

/-- The value of `A` in the ground state, or its least value if there are several: the lower limit of
`A ψ` as the energy of `ψ` tends to the lowest. -/
noncomputable def Particles.groundValue {N : ℕ} (S : Particles N) (A : ((Fin N → Space) → ℝ) → ℝ) : ℝ :=
  sSup {a | ∃ ε > 0, ∀ ψ, S.IsState ψ → S.energy ψ ≤ S.groundEnergy + ε → a ≤ A ψ}

noncomputable def nuclei : List (ℝ × Space) :=
  [(4, !₂[0, 0, 1.865]), (4, !₂[0, 0, -1.864]), (1, !₂[0.015, -2.027, 0.002]),
   (1, !₂[0.052, 0.751, -4.795]), (1, !₂[-0.011, 0.753, 4.792]), (1, !₂[-0.015, 2.027, 0.002]),
   (1, !₂[0.011, -0.753, 4.792]), (1, !₂[-0.052, -0.751, -4.795])]

noncomputable def quantity : ℝ :=
  (molecule 12 6 nuclei).groundEnergy

def Claim (bound : ℝ) : Prop :=
  bound ≤ quantity
```

No numerical facts are assumed, so `Facts` below is just `True`.

## Proof

Comments that start with `-->` or `/->` are Lean's own output: what is new in the first goal and its hypotheses before the next tactic, apart from very long entries. In them, … is a subterm that hasn't changed since that goal or hypothesis was last shown.

```lean
noncomputable section
open Finset Filter Topology
abbrev X := Fin 12 → Space
def Z : Fin 8 → ℚ := ![4,4,1,1,1,1,1,1]
def P : Fin 8 → Fin 3 → ℚ := ![![0,0,1.865],![0,0,-1.864],![0.015,-2.027,0.002],![0.052,0.751,-4.795],![-0.011,0.753,4.792],![-0.015,2.027,0.002],![0.011,-0.753,4.792],![-0.052,-0.751,-4.795]]
def R (a:Fin 8) : Space := !₂[P a 0,P a 1,P a 2]
def D : Fin 8 → Fin 8 → ℚ := ![![0.0, 3.729, 2.7531, 6.7024, 3.0223, 2.7531, 3.0223, 6.7024], ![3.729, 0.0, 2.7551, 3.0261, 6.6984, 2.7551, 6.6984, 3.0261], ![2.7531, 2.7551, 0.0, 5.5434, 5.5383, 4.0541, 4.9565, 4.9642], ![6.7024, 3.0261, 5.5434, 0.0, 9.5872, 4.9642, 9.7043, 1.5055], ![3.0223, 6.6984, 5.5383, 9.5872, 0.0, 4.9565, 1.5061, 9.7043], ![2.7531, 2.7551, 4.0541, 4.9642, 4.9565, 0.0, 5.5383, 5.5434], ![3.0223, 6.6984, 4.9565, 9.7043, 1.5061, 5.5383, 0.0, 9.5872], ![6.7024, 3.0261, 4.9642, 1.5055, 9.7043, 5.5434, 9.5872, 0.0]]
lemma zp (a) : (0:ℝ) ≤ Z a := by fin_cases a <;> norm_num [Z]
lemma nu : nuclei=List.ofFn fun a => ((Z a:ℝ),R a) := by
 simp [nuclei,List.ofFn_succ,Z,R,P]
lemma dd (a b) : (D a b:ℝ) ≤ ‖R a-R b‖ := by
 have h : ∀ a b,D a b^2 ≤ ∑ k,(P a k-P b k)^2 := by decide +kernel
 rw [EuclideanSpace.norm_eq];apply Real.le_sqrt_of_sq_le
 --> ⊢ ↑(D a b) ^ 2 ≤ ∑ i, ‖(R a - R b).ofLp i‖ ^ 2
 have := h a b
 --> this : D a b ^ 2 ≤ ∑ k, (P a k - P b k) ^ 2
 simp [Fin.sum_univ_three,R] at this ⊢
 --> this : D a b ^ 2 ≤ (P a 0 - P b 0) ^ 2 + (P a 1 - P b 1) ^ 2 + (P a 2 - P b 2) ^ 2
 --> ⊢ ↑(D a b) ^ 2 ≤ (↑(P a 0) - ↑(P b 0)) ^ 2 + (↑(P a 1) - ↑(P b 1)) ^ 2 + (↑(P a 2) - ↑(P b 2)) ^ 2
 exact_mod_cast this
def lo (a b:Fin 8) (n:ℕ) : ℚ := max (n/100) (if n=250 then 0 else D a b-(n+1)/100)
def U (a b:Fin 8) (n:ℕ) : ℚ := 1/(1+lo a b n^2)
def M (a b:Fin 8) (n:ℕ) : ℚ := if a=b ∧ n<250 then (n+1)/100*U a b n else if 1 ≤ lo a b n then lo a b n*U a b n else 1/2
def u (s:ℝ) := 1/(1+s^2)
lemma chk : ∀ a,∀ n<251,(∑ b,Z b*U a b n)^2/2+∑ b,Z b*(M a b n*(1+U a b n)) ≤ 15.583 := by decide +kernel
lemma geo (s:Fin 8→ℝ) (p:∀ a,0<s a) (h:∀ a b,D a b ≤ s a+s b) : (∑ b,Z b*u (s b))^2/2+∑ b,Z b*(s b*u (s b)*(1+u (s b))) ≤ 15.583 := by
 obtain ⟨a,ha⟩ := Finite.exists_min s
 --> a : Fin 8;  ha : ∀ (x : Fin 8), s a ≤ s x
 obtain ⟨n,n1,n2,n3⟩ : ∃ n:ℕ,n<251 ∧ n ≤ 100*s a ∧ (n≠250→100*s a ≤ n+1) := by
  have f := Nat.floor_le (show 0 ≤ 100*s a by linarith [p a])
  --> f : ↑⌊100 * s a⌋₊ ≤ 100 * s a
  by_cases c:⌊100*s a⌋₊ < 251
  --> c : ⌊100 * s a⌋₊ < 251
  · exact ⟨_,c,f,fun _=>(Nat.lt_floor_add_one _).le⟩
  --> c : ¬⌊100 * s a⌋₊ < 251
  · exact ⟨250,by omega,le_trans (Nat.cast_le.2 (by omega)) f,by simp⟩
 have l (b) : (lo a b n:ℝ) ≤ s b := by
  unfold lo;/-> ⊢ ↑(max (↑n / 100) (if n = 250 then 0 else D a b - (↑n + 1) / 100)) ≤ s b -/ split_ifs with c <;> push_cast <;> apply max_le <;> first | linarith [ha b,p b] | linarith [n3 c,h a b]
 have l0 (b) : (0:ℝ) ≤ lo a b n := by unfold lo;/-> ⊢ 0 ≤ ↑(max (↑n / 100) (if n = 250 then 0 else D a b - (↑n + 1) / 100)) -/ positivity
 have u0 (b) : 0 ≤ u (s b) := by unfold u;/-> ⊢ 0 ≤ 1 / (1 + s b ^ 2) -/ positivity
 have v (b) : u (s b) ≤ U a b n := by
  have := l b;have := l0 b
  --> this✝ : ↑(lo a b n) ≤ s b;  this : 0 ≤ ↑(lo a b n)
  unfold u U;push_cast;/-> ⊢ 1 / (1 + s b ^ 2) ≤ 1 / (1 + ↑(lo a b n) ^ 2) -/ gcongr
 have m (b) : s b*u (s b) ≤ M a b n := by
  unfold M;split_ifs with c d <;> push_cast
  --> c : a = b ∧ n < 250  ⊢ s b * u (s b) ≤ (↑n + 1) / 100 * ↑(U a b n)
  · exact mul_le_mul (by rw [←c.1];linarith [n3 c.2.ne]) (v b) (u0 b) (by positivity)
  --> c : ¬(a = b ∧ n < 250);  d : 1 ≤ lo a b n  ⊢ s b * u (s b) ≤ ↑(lo a b n) * ↑(U a b n)
  · have d : (1:ℝ) ≤ lo a b n := mod_cast d
    unfold u U;push_cast;rw [mul_one_div,mul_one_div,div_le_div_iff₀ (by positivity) (by positivity)]
    --> ⊢ s b * (1 + ↑(lo a b n) ^ 2) ≤ ↑(lo a b n) * (1 + s b ^ 2)
    have : 0 ≤ s b*lo a b n-1 := by nlinarith [l b]
    nlinarith [mul_nonneg this (sub_nonneg.2 (l b))]
  --> c : ¬(a = b ∧ n < 250);  d : ¬1 ≤ lo a b n  ⊢ s b * u (s b) ≤ 1 / 2
  · rw [u,mul_one_div,div_le_iff₀ (by positivity)];/-> ⊢ s b ≤ 1 / 2 * (1 + s b ^ 2) -/ nlinarith [sq_nonneg (s b-1)]
 have c := (Rat.cast_le (K:=ℝ)).2 (chk a n n1)
 --> c : ↑((∑ b, Z b * U a b n) ^ 2 / 2 + ∑ b, Z b * (M a b n * (1 + U a b n))) ≤ ↑15.583
 push_cast at c
 --> c : (∑ x, ↑(Z x) * ↑(U a x n)) ^ 2 / 2 + ∑ x, ↑(Z x) * (↑(M a x n) * (1 + ↑(U a x n))) ≤ 15.583
 refine le_trans (add_le_add ?_ (sum_le_sum fun b _=>?_)) c
 --> ⊢ (∑ b, ↑(Z b) * u (s b)) ^ 2 / 2 ≤ (∑ x, ↑(Z x) * ↑(U a x n)) ^ 2 / 2
 · gcongr with b
   --> ⊢ 0 ≤ ∑ b, ↑(Z b) * u (s b)
   exacts [sum_nonneg fun b _=>mul_nonneg (zp b) (u0 b),zp b,v b]
 --> b : Fin 8;  x✝ : b ∈ univ
 --> ⊢ ↑(Z b) * (s b * u (s b) * (1 + u (s b))) ≤ ↑(Z b) * (↑(M a b n) * (1 + ↑(U a b n)))
 · exact mul_le_mul_of_nonneg_left (mul_le_mul (m b) (by linarith [v b]) (by linarith [u0 b]) ((mul_nonneg (p b).le (u0 b)).trans (m b))) (zp b)
def S (n:ℕ) (y:Space) := √(∑ k,y k^2+1/(n+1))
lemma sp (n y) : 0<S n y := by unfold S;/-> ⊢ 0 < √(∑ k, y.ofLp k ^ 2 + 1 / (↑n + 1)) -/ positivity
lemma sn (n y) : ‖y‖ ≤ S n y := by
 rw [EuclideanSpace.norm_eq];apply Real.sqrt_le_sqrt;simp;/-> ⊢ 0 ≤ ↑n + 1 -/ positivity
def f (n k) (y:Space) := y k/(S n y*(1+S n y^2))
def g (n k) (y:Space) := 1/(S n y*(1+S n y^2))-y k^2*((1+3*S n y^2)/(S n y^3*(1+S n y^2)^2))
@[fun_prop] lemma sc (n) : ContDiff ℝ 1 (S n) := ContDiff.sqrt (by fun_prop) fun y=>by positivity
@[fun_prop] lemma fc (n k) : ContDiff ℝ 1 (f n k) := ContDiff.div (by fun_prop) (by fun_prop) fun y=>by have:=sp n y;/-> this : 0 < S n y  ⊢ S n y * (1 + S n y ^ 2) ≠ 0 -/ positivity
lemma fd (n k y) : HasDerivAt (fun t:ℝ=>f n k (y+t•EuclideanSpace.single k 1)) (g n k y) 0 := by
 have p:=sp n y
 --> p : 0 < S n y
 have a (j) : HasDerivAt (fun t:ℝ=>(y+t•EuclideanSpace.single k 1:Space) j) (if j=k then 1 else 0) 0 := by
  simpa using ((hasDerivAt_id' (0:ℝ)).mul_const (if j=k then (1:ℝ) else 0)).const_add (y j)
 have b : HasDerivAt (fun t:ℝ=>S n (y+t•EuclideanSpace.single k 1)) (y k/S n y) 0 := by
  refine (((HasDerivAt.fun_sum (u:=univ) fun j _=>(a j).fun_pow 2).add_const (1/(n+1:ℝ))).sqrt (by positivity)).congr_deriv ?_
  --> ⊢ (∑ i, ↑2 * (y + 0 • EuclideanSpace.single k 1).ofLp i ^ (2 - 1) * if i = k then 1 else 0) / (2 * √(∑ i, (y + 0 • EuclideanSpace.single k 1).ofLp i ^ 2 + 1 / (↑n + 1))) = y.ofLp k / S n y
  simp [S];/-> ⊢ 2 * y.ofLp k / (2 * √(∑ x, y.ofLp x ^ 2 + (↑n + 1)⁻¹)) = y.ofLp k / √(∑ x, y.ofLp x ^ 2 + (↑n + 1)⁻¹) -/ ring
 refine ((a k).fun_div (b.fun_mul ((b.fun_pow 2).const_add 1)) (by simp only [zero_smul,add_zero];positivity)).congr_deriv ?_
 simp [g];field_simp;/-> ⊢ S n y ^ 2 * (1 + S n y ^ 2) - y.ofLp k ^ 2 * (1 + S n y ^ 2 + S n y ^ 2 * 2) = S n y ^ 2 * (1 + S n y ^ 2) - y.ofLp k ^ 2 * (1 + S n y ^ 2 * 3) -/ ring
lemma pt (n y) : ∑ a,Z a/S n (y-R a)-15.583 ≤ ∑ k,((∑ a,Z a*g n k (y-R a))-(∑ a,Z a*f n k (y-R a))^2)/2 := by
 have A := geo (fun a=>S n (y-R a)) (fun _=>sp _ _) fun a b=>by
  --> a b : Fin 8  ⊢ ↑(D a b) ≤ S n (y - R a) + S n (y - R b)
  have:=dist_triangle_left (R a) (R b) y
  --> this : dist (R a) (R b) ≤ dist y (R a) + dist y (R b)
  simp only [dist_eq_norm] at this
  --> this : ‖R a - R b‖ ≤ ‖y - R a‖ + ‖y - R b‖
  linarith [dd a b,sn n (y-R a),sn n (y-R b)]
 --> A : (∑ b, ↑(Z b) * u (S n (y - R b))) ^ 2 / 2 + ∑ b, ↑(Z b) * (S n (y - R b) * u (S n (y - R b)) * (1 + u (S n (y - R b)))) ≤ 15.583
 have B (y) : 1/S n y ≤ (∑ k,g n k y)/2+S n y*u (S n y)*(1+u (S n y)) := by
  have:=sp n y
  --> this : 0 < S n y
  simp only [g,sum_sub_distrib,←sum_mul,←EuclideanSpace.real_norm_sq_eq]
  --> ⊢ 1 / S n y ≤ (∑ x, 1 / (S n y * (1 + S n y ^ 2)) - ‖y‖ ^ 2 * ((1 + 3 * S n y ^ 2) / (S n y ^ 3 * (1 + S n y ^ 2) ^ 2))) / 2 + S n y * u (S n y) * (1 + u (S n y))
  grw [sn n y]
  --> ⊢ 1 / S n y ≤ (∑ x, 1 / (S n y * (1 + S n y ^ 2)) - S n y ^ 2 * …) / 2 + S n y * u (S n y) * (1 + u (S n y))
  apply le_of_eq;simp [u];field_simp;/-> ⊢ (1 + S n y ^ 2) ^ 2 * 2 = 3 * (1 + S n y ^ 2) - (1 + S n y ^ 2 * 3) + S n y ^ 2 * 2 * (1 + S n y ^ 2 + 1) -/ ring
 let v (y:Space) := (u (S n y)/S n y)•y
 have V (y) : ‖v y‖ ≤ u (S n y) := by
  have:=sp n y
  --> this : 0 < S n y
  unfold v u;rw [norm_smul,Real.norm_of_nonneg (by positivity)];grw [sn n y];apply le_of_eq;/-> ⊢ 1 / (1 + S n y ^ 2) / S n y * S n y = 1 / (1 + S n y ^ 2) -/ field_simp
 have W (y k) : v y k=f n k y := by simp [v,u,f,div_eq_mul_inv];/-> ⊢ (1 + S n y ^ 2)⁻¹ * (S n y)⁻¹ * y.ofLp k = y.ofLp k * ((1 + S n y ^ 2)⁻¹ * (S n y)⁻¹) -/ ring
 have C : ‖∑ a,(Z a:ℝ)•v (y-R a)‖ ≤ ∑ a,Z a*u (S n (y-R a)) := norm_sum_le_of_le _ fun a _=>by
  --> a : Fin 8;  x✝ : a ∈ univ  ⊢ ‖↑(Z a) • v (y - R a)‖ ≤ ↑(Z a) * u (S n (y - R a))
  rw [norm_smul,Real.norm_of_nonneg (zp a)];/-> ⊢ ↑(Z a) * ‖v (y - R a)‖ ≤ ↑(Z a) * u (S n (y - R a)) -/ exact mul_le_mul_of_nonneg_left (V _) (zp a)
 have C := pow_le_pow_left₀ (norm_nonneg _) C 2
 --> C : ‖∑ a, ↑(Z a) • v (y - R a)‖ ^ 2 ≤ (∑ a, ↑(Z a) * u (S n (y - R a))) ^ 2
 rw [EuclideanSpace.real_norm_sq_eq] at C
 --> C : ∑ i, (∑ a, ↑(Z a) • v (y - R a)).ofLp i ^ 2 ≤ (∑ a, ↑(Z a) * u (S n (y - R a))) ^ 2
 simp [W] at C
 --> C : ∑ x, (∑ x_1, ↑(Z x_1) * f n x (y - R x_1)) ^ 2 ≤ (∑ a, ↑(Z a) * u (S n (y - R a))) ^ 2
 have E := sum_le_sum (s:=univ) fun a _=>mul_le_mul_of_nonneg_left (B (y-R a)) (zp a)
 --> E : ∑ i, ↑(Z i) * (1 / S n (y - R i)) ≤ ∑ i, ↑(Z i) * ((∑ k, g n k (y - R i)) / 2 + S n (y - R i) * u (S n (y - R i)) * (1 + u (S n (y - R i))))
 simp only [Fin.sum_univ_three,Fin.sum_univ_eight,mul_one_div] at A C E ⊢
 linarith
section
variable {ψ:X→ℝ} (c:ContDiff ℝ 1 ψ) (s:HasCompactSupport ψ)
include c s
lemma iw {w:X→ℝ} (h:Continuous w) : Integrable fun x=>w x*ψ x^2 :=
 Continuous.integrable_of_hasCompactSupport (by fun_prop) (s.mono (by intro x;/-> x : X  ⊢ (x ∈ Function.support fun x => w x * ψ x ^ 2) → x ∈ Function.support ψ -/ simp))
lemma ik (v) : Integrable fun x=>fderiv ℝ ψ x v^2/2 := by
 have:=c.continuous_fderiv one_ne_zero
 --> this : Continuous (fderiv ℝ ψ)
 exact Continuous.integrable_of_hasCompactSupport (by fun_prop) ((s.fderiv_apply ℝ v).mono (by intro x;/-> x : X  ⊢ (x ∈ Function.support fun x => (fderiv ℝ ψ x) v ^ 2 / 2) → x ∈ Function.support fun x => (fderiv ℝ ψ x) v -/ simp))
lemma iK : Integrable (kinetic (fun _=>1) ψ) := by
 unfold kinetic;simp only [mul_one]
 --> ⊢ Integrable (fun x => ∑ x_1, ∑ x_2, (fderiv ℝ ψ x) (Pi.single x_1 (EuclideanSpace.single x_2 1)) ^ 2 / 2) volume
 exact integrable_finset_sum _ fun i _=>integrable_finset_sum _ fun k _=>ik c s _
lemma iz (v) : Integrable (fun x=>fderiv ℝ ψ x v) ∧ ∫ x,fderiv ℝ ψ x v=0 := by
 have:=c.continuous_fderiv one_ne_zero
 --> this : Continuous (fderiv ℝ ψ)
 have i:Integrable (fun x=>fderiv ℝ ψ x v) := Continuous.integrable_of_hasCompactSupport (by fun_prop) (s.fderiv_apply ℝ v)
 have j:Integrable ψ := c.continuous.integrable_of_hasCompactSupport s
 have d:=c.differentiable one_ne_zero
 --> d : Differentiable ℝ ψ
 refine ⟨i,?_⟩
 --> ⊢ ∫ (x : X), (fderiv ℝ ψ x) v = 0
 simpa using integral_mul_fderiv_eq_neg_fderiv_mul_of_integrable (μ:=volume) (f:=fun _=>(1:ℝ)) (g:=ψ) (v:=v) (by simp) (by simpa) (by simpa) (by intros;fun_prop) (by intros;/-> a✝ : x✝ ∈ tsupport fun x => 1  ⊢ DifferentiableAt ℝ ψ x✝ -/ fun_prop)
lemma ic (i) (r:Space) (z:ℝ) : Integrable fun x=>z/‖x i-r‖*ψ x^2 := by
 obtain ⟨L,h⟩ := s.isBounded.subset_ball (fun _=>r)
 --> L : ℝ;  h : tsupport ψ ⊆ Metric.ball (fun x => r) L
 have a : IntegrableOn (fun y:Space=>z/‖y‖) (Metric.ball 0 L) := by
  apply integrableOn_ball_of_norm_le_rpow (C:=|z|) (α:=1) <;> first | exact Measurable.aestronglyMeasurable (by fun_prop) | simp [Real.rpow_neg_one,div_eq_mul_inv]
 have b : IntegrableOn (fun y:Space=>z/‖y-r‖) (Metric.ball r L) := by
  simpa [Function.comp_def,Metric.ball,dist_eq_norm] using ((measurePreserving_sub_right volume r).integrableOn_comp_preimage (MeasurableEquiv.subRight r).measurableEmbedding).2 a
 have : IsFiniteMeasure (volume.restrict (Metric.ball r L)) := isFiniteMeasure_restrict.2 measure_ball_lt_top.ne
 have d := integrable_comp_eval (μ:=fun _:Fin 12=>volume.restrict (Metric.ball r L)) (i:=i) b
 --> d : Integrable (fun x => z / ‖x i - r‖) (Measure.pi fun x => volume.restrict (Metric.ball r L))
 rw [←Measure.restrict_pi_pi] at d
 --> d : Integrable (fun x => z / ‖x i - r‖) ((Measure.pi fun x => volume).restrict (Set.univ.pi fun i => Metric.ball r L))
 have e : IntegrableOn (fun x:X=>z/‖x i-r‖) (tsupport ψ) := IntegrableOn.mono_set d fun x m j _=>lt_of_le_of_lt (dist_le_pi_dist x (fun _=>r) j) (h m)
 exact (e.mul_continuousOn (g':=fun x=>ψ x^2) (c.continuous.pow 2).continuousOn s).integrable_of_forall_notMem_eq_zero fun x m=>by simp [image_eq_zero_of_notMem_tsupport m]
lemma one (o:∫ x,ψ x^2=1) (i) : ∑ a,∫ x,Z a/‖x i-R a‖*ψ x^2 ≤ 15.583+∑ k,∫ x,fderiv ℝ ψ x (Pi.single i (EuclideanSpace.single k 1))^2/2 := by
 have I (n a) := iw c s (w:=fun x=>Z a/S n (x i-R a)) (Continuous.div (by fun_prop) (by fun_prop) fun x=>(sp _ _).ne')
 --> I : ∀ (n : ℕ) (a : Fin 8), Integrable (fun x => ↑(Z a) / S n (x i - R a) * ψ x ^ 2) volume
 refine le_of_tendsto' (x:=atTop) (f:=fun n=>∑ a,∫ x,Z a/S n (x i-R a)*ψ x^2) (tendsto_finset_sum _ fun a _=>?_) fun n=>?_
 --> a : Fin 8;  x✝ : a ∈ univ
 --> ⊢ Tendsto (fun n => ∫ (x : X), ↑(Z a) / S n (x i - R a) * ψ x ^ 2) atTop (𝓝 (∫ (x : X), ↑(Z a) / ‖x i - R a‖ * ψ x ^ 2))
 · have e : ∀ᵐ x:X,0<‖x i-R a‖ := (Measure.ae_eval_ne (fun _:Fin 12=>(volume:Measure Space)) i (R a)).mono fun x h=>norm_pos_iff.2 (sub_ne_zero.2 h)
   refine tendsto_integral_of_dominated_convergence _ (fun n=>(I n a).1) (ic c s i (R a) (Z a)) (fun n=>e.mono fun x h=>?_) (e.mono fun x h=>?_)
   --> n : ℕ;  x : X;  h : 0 < ‖x i - R a‖
   --> ⊢ ‖↑(Z a) / S n (x i - R a) * ψ x ^ 2‖ ≤ ↑(Z a) / ‖x i - R a‖ * ψ x ^ 2
   · have:=zp a;have:=sp n (x i-R a)
     --> this✝ : 0 ≤ ↑(Z a);  this : 0 < S n (x i - R a)
     rw [Real.norm_of_nonneg (by positivity)];gcongr;/-> ⊢ ‖x i - R a‖ ≤ S n (x i - R a) -/ apply sn
   --> x : X;  h : 0 < ‖x i - R a‖
   --> ⊢ Tendsto (fun n => ↑(Z a) / S n (x i - R a) * ψ x ^ 2) atTop (𝓝 (↑(Z a) / ‖x i - R a‖ * ψ x ^ 2))
   · refine (tendsto_const_nhds.div ?_ h.ne').mul_const _
     --> ⊢ Tendsto (fun n => S n (x i - R a)) atTop (𝓝 ‖x i - R a‖)
     simpa [S,EuclideanSpace.norm_eq] using (tendsto_one_div_add_atTop_nhds_zero_nat.const_add (∑ k,(x i-R a) k^2)).sqrt
 --> n : ℕ  ⊢ ∑ a, ∫ (x : X), ↑(Z a) / S n (x i - R a) * ψ x ^ 2 ≤ …
 let v (k):X := Pi.single i (EuclideanSpace.single k 1)
 let F (k) (x:X) := ∑ a,Z a*f n k (x i-R a)
 let G (k x) := F k x*ψ x^2
 have C (k) : ContDiff ℝ 1 (G k) := by unfold G F;/-> ⊢ ContDiff ℝ 1 fun x => (∑ a, ↑(Z a) * f n k (x i - R a)) * ψ x ^ 2 -/ fun_prop
 have z (k) := iz (C k) (s.mono (by intro x;simp [G])) (v k)
 --> z : ∀ (k : Fin 3), Integrable (fun x => (fderiv ℝ (G k) x) (v k)) volume ∧ ∫ (x : X), (fderiv ℝ (G k) x) (v k) = 0
 have d (k x) : ((∑ a,Z a*g n k (x i-R a))-F k x^2)/2*ψ x^2 ≤ fderiv ℝ ψ x (v k)^2/2+fderiv ℝ (G k) x (v k)/2 := by
  have a : HasDerivAt (fun t:ℝ=>F k (x+t•v k)) (∑ a,Z a*g n k (x i-R a)) 0 := by
   simpa [F,v,add_sub_right_comm] using HasDerivAt.fun_sum (u:=univ) fun a _=>(fd n k (x i-R a)).const_mul (Z a:ℝ)
  have b := HasDerivAt.unique (((C k).differentiable one_ne_zero x).hasFDerivAt.hasLineDerivAt (v k)) (a.fun_mul (HasDerivAt.fun_pow ((c.differentiable one_ne_zero x).hasFDerivAt.hasLineDerivAt (v k)) 2))
  --> b : (fderiv ℝ (G k) x) (v k) = (∑ a, ↑(Z a) * g n k (x i - R a)) * ψ (x + 0 • v k) ^ 2 + F k (x + 0 • v k) * (↑2 * ψ (x + 0 • v k) ^ (2 - 1) * (fderiv ℝ ψ x) (v k))
  simp at b
  --> b : (fderiv ℝ (G k) x) (v k) = (∑ x_1, ↑(Z x_1) * g n k (x i - R x_1)) * ψ x ^ 2 + F k x * (2 * ψ x * (fderiv ℝ ψ x) (v k))
  nlinarith [sq_nonneg (fderiv ℝ ψ x (v k)+F k x*ψ x)]
 have J (k) := (ik c s (v k)).fun_add ((z k).1.div_const 2)
 --> J : ∀ (k : Fin 3), Integrable (fun i => (fderiv ℝ ψ i) (v k) ^ 2 / 2 + (fderiv ℝ (G k) i) (v k) / 2) volume
 have A := integrable_finset_sum univ fun a _=>I n a
 --> A : Integrable (fun a => ∑ i_1, ↑(Z i_1) / S n (a i - R i_1) * ψ a ^ 2) volume
 have B := iw c s (continuous_const (y:=15.583))
 --> B : Integrable (fun x => 15.583 * ψ x ^ 2) volume
 have H := integral_mono (A.sub B) (integrable_finset_sum univ fun k _=>J k) fun x=>by
  --> x : X
  --> ⊢ ((fun a => ∑ i_1, ↑(Z i_1) / S n (a i - R i_1) * ψ a ^ 2) - fun x => 15.583 * ψ x ^ 2) x ≤ ∑ i, ((fderiv ℝ ψ x) (v i) ^ 2 / 2 + (fderiv ℝ (G i) x) (v i) / 2)
  refine le_trans ?_ (sum_le_sum fun k _=>d k x)
  --> ⊢ … ≤ ∑ i_1, (∑ a, ↑(Z a) * g n i_1 (x i - R a) - F i_1 x ^ 2) / 2 * ψ x ^ 2
  simp only [Pi.sub_apply,←sum_mul,←sub_mul]
  --> ⊢ (∑ i_1, ↑(Z i_1) / S n (x i - R i_1) - 15.583) * ψ x ^ 2 ≤ (∑ i_1, …) * ψ x ^ 2
  exact mul_le_mul_of_nonneg_right (pt n (x i)) (sq_nonneg _)
 --> H : ∫ (x : X), ((fun a => ∑ i_1, ↑(Z i_1) / S n (a i - R i_1) * ψ a ^ 2) - fun x => 15.583 * ψ x ^ 2) x ≤ ∫ (x : X), ∑ i, ((fderiv ℝ ψ x) (v i) ^ 2 / 2 + (fderiv ℝ (G i) x) (v i) / 2)
 rw [integral_sub' A B,integral_finset_sum _ fun a _=>I n a,integral_finset_sum _ fun k _=>J k,integral_const_mul,o] at H
 --> H : (∑ i_1, ∫ (a : X), …) - 15.583 * 1 ≤ ∑ i, ∫ (a : X), (fderiv ℝ ψ a) (v i) ^ 2 / 2 + (fderiv ℝ (G i) a) (v i) / 2
 have Q (k) := integral_add (ik c s (v k)) ((z k).1.div_const 2)
 --> Q : ∀ (k : Fin 3), ∫ (a : X), (fderiv ℝ ψ a) (v k) ^ 2 / 2 + (fderiv ℝ (G k) a) (v k) / 2 = (∫ (a : X), (fderiv ℝ ψ a) (v k) ^ 2 / 2) + ∫ (a : X), (fderiv ℝ (G k) a) (v k) / 2
 simp only [Q] at H
 --> H : … ≤ ∑ x, ((∫ (a : X), (fderiv ℝ ψ a) (v x) ^ 2 / 2) + ∫ (a : X), (fderiv ℝ (G x) a) (v x) / 2)
 simp only [integral_div,fun k=>(z k).2,zero_div,add_zero] at H ⊢
 --> H : … ≤ ∑ x, (∫ (a : X), (fderiv ℝ ψ a) (v x) ^ 2) / 2
 --> ⊢ … ≤ 15.583 + ∑ x, (∫ (a : X), (fderiv ℝ ψ a) (Pi.single i (EuclideanSpace.single x 1)) ^ 2) / 2
 linarith
end
lemma nr : nuclearRepulsion nuclei∈Set.Icc (21.295:ℝ) 21.298 := by
 have h : ∀ a b,0 ≤ D a b+0.0001 ∧ ∑ k,(P a k-P b k)^2 ≤ (D a b+0.0001)^2 := by decide +kernel
 have e (a b) : ‖R a-R b‖ ≤ ((D a b+0.0001:ℚ):ℝ) := by
  rw [EuclideanSpace.norm_eq,Real.sqrt_le_left (Rat.cast_nonneg.2 (h a b).1)]
  simpa [Fin.sum_univ_three,R] using (Rat.cast_le (K:=ℝ)).2 (h a b).2
 have k (a b) (p:0<D a b) := And.intro (div_le_div_of_nonneg_left (mul_nonneg (zp a) (zp b)) (Rat.cast_pos.2 p) (dd a b)) (div_le_div_of_nonneg_left (mul_nonneg (zp a) (zp b)) ((Rat.cast_pos.2 p).trans_le (dd a b)) (e a b))
 have t := k 0 1 (by decide +kernel)
 simp [Z,D] at t
 norm_num at t
 obtain ⟨_,_⟩ := t
 have t := k 0 2 (by decide +kernel)
 simp [Z,D] at t
 norm_num at t
 obtain ⟨_,_⟩ := t
 have t := k 1 2 (by decide +kernel)
 simp [Z,D] at t
 norm_num at t
 obtain ⟨_,_⟩ := t
 have t := k 0 3 (by decide +kernel)
 simp [Z,D] at t
 norm_num at t
 … (96 more lines like those above)
 obtain ⟨_,_⟩ := t
 simp [nu,List.ofFn_succ,nuclearRepulsion,Z]
 constructor <;> linarith
abbrev mo := molecule 12 6 nuclei
lemma low {ψ} (h:mo.IsState ψ) : -165.701 ≤ mo.energy ψ := by
 obtain ⟨c,s,-,o⟩ := h
 --> c : ContDiff ℝ (↑⊤) ψ;  s : HasCompactSupport ψ;  o : ∫ (x : Fin 12 → Space), ψ x ^ 2 = 1
 have c:ContDiff ℝ 1 ψ := c.of_le (by simp)
 unfold Particles.energy
 --> ⊢ -165.701 ≤ ∫ (x : Fin 12 → Space), kinetic mo.mass ψ x + mo.potential x * ψ x ^ 2
 by_cases I:Integrable fun x=>kinetic mo.mass ψ x+mo.potential x*ψ x^2
 swap
 --> I : ¬Integrable (fun x => kinetic mo.mass ψ x + mo.potential x * ψ x ^ 2) volume
 · rw [integral_undef I];/-> ⊢ -165.701 ≤ 0 -/ norm_num
 --> I : Integrable (fun x => kinetic mo.mass ψ x + mo.potential x * ψ x ^ 2) volume
 have a (i) := integrable_finset_sum univ fun a _=>ic c s i (R a) (Z a)
 --> a : ∀ (i : Fin 12), Integrable (fun a => ∑ i_1, ↑(Z i_1) / ‖a i - R i_1‖ * ψ a ^ 2) volume
 have A := integrable_finset_sum univ fun i _=>a i
 --> A : Integrable (fun a => ∑ i, ∑ i_1, ↑(Z i_1) / ‖a i - R i_1‖ * ψ a ^ 2) volume
 have B := iw c s (continuous_const (y:=21.295))
 --> B : Integrable (fun x => 21.295 * ψ x ^ 2) volume
 have H := integral_mono ((iK c s).add B) (I.add A) fun x=>by
  --> x : Fin 12 → Space
  --> ⊢ (kinetic (fun x => 1) ψ + fun x => 21.295 * ψ x ^ 2) x ≤ ((fun x => …) + fun a => ∑ i, ∑ i_1, ↑(Z i_1) / ‖a i - R i_1‖ * ψ a ^ 2) x
  simp only [Pi.add_apply,←sum_mul,add_assoc,←add_mul]
  --> ⊢ kinetic (fun x => 1) ψ x + 21.295 * ψ x ^ 2 ≤ kinetic mo.mass ψ x + (mo.potential x + ∑ i, ∑ i_1, ↑(Z i_1) / ‖x i - R i_1‖) * ψ x ^ 2
  refine add_le_add le_rfl (mul_le_mul_of_nonneg_right ?_ (sq_nonneg _))
  --> ⊢ 21.295 ≤ mo.potential x + ∑ i, ∑ i_1, ↑(Z i_1) / ‖x i - R i_1‖
  have : 0 ≤ coulomb nuclei x+∑ i,∑ a,Z a/‖x i-R a‖ := by
   simp only [coulomb,nu,List.map_ofFn,List.sum_ofFn,Function.comp_def,sum_sub_distrib,sub_add_cancel];/-> ⊢ 0 ≤ ∑ x_1, ∑ j < x_1, 1 / ‖x x_1 - x j‖ -/ positivity
  simp only [mo,molecule];/-> ⊢ 21.295 ≤ coulomb nuclei x + nuclearRepulsion nuclei + ∑ i, ∑ i_1, ↑(Z i_1) / ‖x i - R i_1‖ -/ linarith [nr.1]
 --> H : ∫ (x : Fin 12 → Space), (kinetic (fun x => 1) ψ + fun x => 21.295 * ψ x ^ 2) x ≤ ∫ (x : Fin 12 → Space), ((fun x => kinetic mo.mass ψ x + mo.potential x * ψ x ^ 2) + fun a => ∑ i, ∑ i_1, ↑(Z i_1) / ‖a i - R i_1‖ * ψ a ^ 2) x
 rw [integral_add' (iK c s) B,integral_add' I A,integral_const_mul,o,integral_finset_sum _ fun i _=>a i] at H
 --> H : (∫ (a : Fin 12 → Space), kinetic (fun x => 1) ψ a) + 21.295 * 1 ≤ (∫ (a : Fin 12 → Space), kinetic mo.mass ψ a + mo.potential a * ψ a ^ 2) + ∑ i, ∫ (a : X), …
 simp only [fun i=>integral_finset_sum univ fun a _=>ic c s i (R a) (Z a)] at H
 --> H : … ≤ … + ∑ x, ∑ i, ∫ (a : X), ↑(Z i) / ‖a x - R i‖ * ψ a ^ 2
 conv_lhs at H => simp only [kinetic,mul_one]
 --> H : (∫ (a : Fin 12 → Space), ∑ x, ∑ x_1, (fderiv ℝ ψ a) (Pi.single x (EuclideanSpace.single x_1 1)) ^ 2 / 2) + 21.295 ≤ …
 rw [integral_finset_sum _ fun i _=>integrable_finset_sum _ fun k _=>ik c s _] at H
 --> H : (∑ i, ∫ (a : X), ∑ i_1, (fderiv ℝ ψ a) (Pi.single i (EuclideanSpace.single i_1 1)) ^ 2 / 2) + 21.295 ≤ …
 simp only [fun i=>integral_finset_sum univ fun k _=>ik c s (Pi.single i (EuclideanSpace.single k 1))] at H
 --> H : (∑ x, ∑ i, ∫ (a : X), (fderiv ℝ ψ a) (Pi.single x (EuclideanSpace.single i 1)) ^ 2 / 2) + 21.295 ≤ …
 have Q := sum_le_sum (s:=univ) fun i _=>one c s o i
 --> Q : ∑ i, ∑ a, ∫ (x : X), ↑(Z a) / ‖x i - R a‖ * ψ x ^ 2 ≤ ∑ i, (15.583 + ∑ k, ∫ (x : X), (fderiv ℝ ψ x) (Pi.single i (EuclideanSpace.single k 1)) ^ 2 / 2)
 rw [sum_add_distrib,sum_const,card_fin,nsmul_eq_mul] at Q
 --> Q : … ≤ ↑12 * 15.583 + ∑ x, ∑ k, ∫ (x_1 : X), (fderiv ℝ ψ x_1) (Pi.single x (EuclideanSpace.single k 1)) ^ 2 / 2
 push_cast at Q
 --> Q : … ≤ 12 * 15.583 + …
 linarith
lemma ex : ∃ ψ,mo.IsState ψ ∧ True := by
 let b:ContDiffBump (0:Space) := ⟨20,21,by norm_num,by norm_num⟩
 let p (x:X) := (Matrix.vandermonde fun i=>x i 0).det*∏ i,b (x i)
 have c:ContDiff ℝ (⊤:ℕ∞) p := by
  simp only [p,Matrix.det_vandermonde]
  --> ⊢ ContDiff ℝ ↑⊤ fun x => (∏ i, ∏ j > i, ((x j).ofLp 0 - (x i).ofLp 0)) * ∏ i, ↑b (x i)
  exact (contDiff_prod fun i _=>contDiff_prod fun j _=>by fun_prop).mul (contDiff_prod fun i _=>b.contDiff.comp (by fun_prop))
 have s:HasCompactSupport p := HasCompactSupport.of_support_subset_isCompact (isCompact_univ_pi fun _=>b.hasCompactSupport) fun x h i _=>subset_tsupport _ (prod_ne_zero_iff.1 (right_ne_zero_of_mul h) i (mem_univ i))
 have n:p (fun i=>EuclideanSpace.single 0 (i.val:ℝ))≠0 := by
  refine mul_ne_zero (Matrix.det_vandermonde_ne_zero_iff.2 fun i j=>by simp [Fin.ext_iff]) (prod_ne_zero_iff.2 fun i _=>?_)
  --> i : Fin 12;  x✝ : i ∈ univ  ⊢ ↑b ((fun i => EuclideanSpace.single 0 ↑↑i) i) ≠ 0
  rw [b.one_of_mem_closedBall (by simp [b] <;> omega)];/-> ⊢ 1 ≠ 0 -/ simp
 have q:0<∫ x,p x^2 := Continuous.integral_pos_of_hasCompactSupport_nonneg_nonzero (f:=fun x=>p x^2) (c.continuous.pow 2) (s.mono (by intro x;simp)) (fun x=>sq_nonneg _) (pow_ne_zero 2 n)
 refine ⟨fun x=>p x/√(∫ x,p x^2),⟨c.div_const _,s.mono (by intro x;simp;tauto),fun i j h _ x=>?_,?_⟩,trivial⟩
 --> i j : Fin 12;  h : i ≠ j;  x✝ : ↑i < 6 ↔ ↑j < 6;  x : Fin 12 → Space
 --> ⊢ (fun x => p x / √(∫ (x : X), p x ^ 2)) (x ∘ ⇑(Equiv.swap i j)) = -(fun x => p x / √(∫ (x : X), p x ^ 2)) x
 · have d : (Matrix.vandermonde fun k=>x (Equiv.swap i j k) 0).det=_ := Matrix.det_permute (Equiv.swap i j) (Matrix.vandermonde fun i=>x i 0)
   --> d : (Matrix.vandermonde fun k => (x ((Equiv.swap i j) k)).ofLp 0).det = ↑↑(Equiv.Perm.sign (Equiv.swap i j)) * (Matrix.vandermonde fun i => (x i).ofLp 0).det
   simp [p,d,h,Equiv.prod_comp (Equiv.swap i j) fun i=>b (x i),neg_div]
 --> ⊢ ∫ (x : Fin 12 → Space), (fun x => p x / √(∫ (x : X), p x ^ 2)) x ^ 2 = 1
 · simp only [div_pow,integral_div,Real.sq_sqrt q.le,div_self q.ne']
lemma up : ∃ ψ,mo.IsState ψ ∧ mo.energy ψ<21.2981 := by
 obtain ⟨p,⟨c,s,a,o⟩,-⟩ := ex
 --> p : (Fin 12 → Space) → ℝ;  c : ContDiff ℝ (↑⊤) p;  s : HasCompactSupport p;  a : mo.Allowed p
 --> o : ∫ (x : Fin 12 → Space), p x ^ 2 = 1
 have c1:ContDiff ℝ 1 p := c.of_le (by simp)
 let K := kinetic (fun _=>1) p
 let W (x:X) := ∑ i,∑ j∈Iio i,1/‖x i-x j‖
 let w := ∫ x,W x*p x^2
 have e : ∀ᶠ t:ℝ in 𝓝 0,t^2*(∫ x,K x)+21.298+t*w<21.2981 := ContinuousAt.eventually_lt (by fun_prop) (by fun_prop) (by norm_num)
 obtain ⟨t,tp,e⟩ := e.exists_gt
 --> t : ℝ;  tp : 0 < t;  e : (t ^ 2 * ∫ (x : Fin 12 → Space), K x) + 21.298 + t * w < 21.2981
 let q (x:X) := t^18*p (t•x)
 have cv (f:X→ℝ) : ∫ x,t^36*f (t•x)=∫ x,f x := by
  rw [integral_const_mul,Measure.integral_comp_smul]
  --> ⊢ t ^ 36 * |(t ^ Module.finrank ℝ X)⁻¹| • ∫ (x : X), f x = ∫ (x : X), f x
  simp [Module.finrank_pi_fintype,abs_of_pos tp,tp.ne']
 have Q:mo.IsState q := by
  refine ⟨by unfold q;fun_prop,(s.comp_smul tp.ne').mul_left,fun i j h k x=>?_,?_⟩
  --> i j : Fin 12;  h : i ≠ j;  k : ↑i < 6 ↔ ↑j < 6;  x : Fin 12 → Space
  --> ⊢ q (x ∘ ⇑(Equiv.swap i j)) = -q x
  · exact (congrArg (t^18*·) (a i j h k (t•x))).trans (mul_neg _ _)
  --> ⊢ ∫ (x : Fin 12 → Space), q x ^ 2 = 1
  · rw [←o,←cv fun x=>p x^2];congr 1;ext x;unfold q;/-> x : Fin 12 → Space  ⊢ (t ^ 18 * p (t • x)) ^ 2 = t ^ 36 * p (t • x) ^ 2 -/ ring
 refine ⟨q,Q,?_⟩
 --> ⊢ mo.energy q < 21.2981
 obtain ⟨C,T,-,O⟩ := Q
 --> C : ContDiff ℝ (↑⊤) q;  T : HasCompactSupport q;  O : ∫ (x : Fin 12 → Space), q x ^ 2 = 1
 have C:ContDiff ℝ 1 q := C.of_le (by simp)
 have k : ∫ x,kinetic (fun _=>1) q x=t^2*∫ x,K x := by
  rw [←cv K,←integral_const_mul];congr 1;ext x
  --> x : Fin 12 → Space  ⊢ kinetic (fun x => 1) q x = t ^ 2 * (t ^ 36 * K (t • x))
  have d:HasFDerivAt q _ x := ((c1.differentiable one_ne_zero (t•x)).hasFDerivAt.comp x ((hasFDerivAt_id x).const_smul t)).const_mul (t^18)
  --> d : HasFDerivAt q (t ^ 18 • fderiv ℝ p (t • x) ∘SL (t • ContinuousLinearMap.id ℝ (Fin 12 → Space))) x
  simp only [K,kinetic,d.fderiv,mul_sum]
  --> ⊢ ∑ x_1, ∑ x_2, (t ^ 18 • fderiv ℝ p (t • x) ∘SL (t • ContinuousLinearMap.id ℝ (Fin 12 → Space))) (Pi.single x_1 (EuclideanSpace.single x_2 1)) ^ 2 / (2 * 1) = ∑ x_1, ∑ i, t ^ 2 * (t ^ 36 * ((fderiv ℝ p (t • x)) (Pi.single x_1 (EuclideanSpace.single i 1)) ^ 2 / (2 * 1)))
  refine sum_congr rfl fun i _=>sum_congr rfl fun j _=>?_
  --> i : Fin 12;  x✝¹ : i ∈ univ;  j : Fin 3;  x✝ : j ∈ univ
  --> ⊢ … (Pi.single i (EuclideanSpace.single j 1)) ^ 2 / (2 * 1) = t ^ 2 * (t ^ 36 * ((fderiv ℝ p (t • x)) (Pi.single i (EuclideanSpace.single j 1)) ^ 2 / (2 * 1)))
  simp;/-> ⊢ (t ^ 18 * (t * …)) ^ 2 / 2 = t ^ 2 * (t ^ 36 * ((fderiv ℝ p (t • x)) (Pi.single i (EuclideanSpace.single j 1)) ^ 2 / 2)) -/ ring
 --> k : ∫ (x : Fin 12 → Space), kinetic (fun x => 1) q x = t ^ 2 * ∫ (x : Fin 12 → Space), K x
 have v : ∫ x,W x*q x^2=t*w := by
  unfold w;rw [←cv fun x=>W x*p x^2,←integral_const_mul];congr 1;ext x
  --> x : X  ⊢ W x * q x ^ 2 = t * (t ^ 36 * (W (t • x) * p (t • x) ^ 2))
  have : W (t•x)=W x*t⁻¹ := by simp [W,←smul_sub,norm_smul,abs_of_pos tp,sum_mul]
  rw [this];unfold q;/-> ⊢ W x * (t ^ 18 * p (t • x)) ^ 2 = t * (t ^ 36 * (W x * t⁻¹ * p (t • x) ^ 2)) -/ field_simp
 unfold Particles.energy
 --> ⊢ ∫ (x : Fin 12 → Space), kinetic mo.mass q x + mo.potential x * q x ^ 2 < 21.2981
 by_cases I:Integrable fun x=>kinetic mo.mass q x+mo.potential x*q x^2
 swap
 --> I : ¬Integrable (fun x => kinetic mo.mass q x + mo.potential x * q x ^ 2) volume
 · rw [integral_undef I];/-> ⊢ 0 < 21.2981 -/ norm_num
 --> I : Integrable (fun x => kinetic mo.mass q x + mo.potential x * q x ^ 2) volume
 have A := integrable_finset_sum univ fun i _=>integrable_finset_sum univ fun a _=>ic C T i (R a) (Z a)
 --> A : Integrable (fun a => ∑ i, ∑ i_1, ↑(Z i_1) / ‖a i - R i_1‖ * q a ^ 2) volume
 have B := iw C T (continuous_const (y:=nuclearRepulsion nuclei))
 --> B : Integrable (fun x => nuclearRepulsion nuclei * q x ^ 2) volume
 have H := integral_sub' (I.add A) ((iK C T).add B)
 rw [integral_add' I A,integral_add' (iK C T) B,integral_const_mul,O,k] at H
 have G := H.symm.trans (Eq.trans (by
  --> ⊢ ∫ (a : Fin 12 → Space), (((fun x => …) + fun a => ∑ i, ∑ i_1, ↑(Z i_1) / ‖a i - R i_1‖ * q a ^ 2) - (kinetic (fun x => 1) q + fun x => nuclearRepulsion nuclei * q x ^ 2)) a = ∫ (x : X), W x * q x ^ 2
  congr 1;ext x
  --> x : Fin 12 → Space  ⊢ … x = W x * q x ^ 2
  simp only [Pi.sub_apply,Pi.add_apply,mo,molecule,coulomb,nu,List.map_ofFn,List.sum_ofFn,Function.comp_def,sum_sub_distrib,←sum_mul,W];ring) v)
 --> G : ((∫ (a : Fin 12 → Space), kinetic mo.mass q a + mo.potential a * q a ^ 2) + ∫ (a : Fin 12 → Space), ∑ i, ∑ i_1, ↑(Z i_1) / ‖a i - R i_1‖ * q a ^ 2) - ((t ^ 2 * ∫ (x : Fin 12 → Space), K x) + nuclearRepulsion nuclei * 1) = t * w
 have : 0 ≤ ∫ x:X,∑ i,∑ a,Z a/‖x i-R a‖*q x^2 := integral_nonneg fun x=>sum_nonneg fun i _=>sum_nonneg fun a _=>by have:=zp a;/-> x : X;  i : Fin 12;  x✝¹ : i ∈ univ;  a : Fin 8;  x✝ : a ∈ univ;  this : 0 ≤ ↑(Z a)  ⊢ 0 ≤ ↑(Z a) / ‖x i - R a‖ * q x ^ 2 -/ positivity
 linarith [nr.2]
theorem main : Facts → Claim (-165.701) ∧ ¬Claim (21.2981) := by
 intro _
 --> a✝ : Facts
 obtain ⟨p,h,e⟩ := up
 --> p : (Fin 12 → Space) → ℝ;  h : mo.IsState p;  e : mo.energy p < 21.2981
 have l : (-165.701:ℝ)∈lowerBounds (mo.energy '' {p|mo.IsState p}) := by rintro _ ⟨p,h,rfl⟩;/-> h✝ : mo.IsState p✝;  e : mo.energy p✝ < 21.2981;  h : p ∈ {p | mo.IsState p}  ⊢ -165.701 ≤ mo.energy p -/ exact low h
 exact ⟨le_csInf ⟨_,p,h,rfl⟩ l,not_le.2 ((csInf_le ⟨_,l⟩ ⟨p,h,rfl⟩).trans_lt e)⟩
```
